# HeN²⁺: fourth level: bounds proved in Lean

## Problem

I want rigorous lower and upper bounds on the fourth lowest energy level, in hartree, of HeN²⁺ with its nuclei 1.8 bohr apart, among states with the symmetry ⁴Σ⁺ (total spin 3/2, orbital angular momentum 0 about the axis, even under reflection in a plane that contains the axis). Each multiplet counts as one level. The Hamiltonian is the nonrelativistic Coulomb one, with fixed point nuclei, and the energy includes their repulsion. The Lean file below gives their positions in bohr.

## Result

The exact value is between -133.903 and 7.778.

## The claim in Lean 4

```lean
import Mathlib

open MeasureTheory

abbrev Space := EuclideanSpace ℝ (Fin 3)

/-- `N` quantum particles: their masses, their potential energy, and a condition on their wave function. -/
structure Particles (N : ℕ) where
  mass : Fin N → ℝ
  potential : (Fin N → Space) → ℝ
  Allowed : ((Fin N → Space) → ℝ) → Prop

def Particles.IsState {N : ℕ} (S : Particles N) (ψ : (Fin N → Space) → ℝ) : Prop :=
  ContDiff ℝ (⊤ : ℕ∞) ψ ∧ HasCompactSupport ψ ∧ S.Allowed ψ ∧ ∫ x, ψ x ^ 2 = 1

noncomputable def kinetic {N : ℕ} (mass : Fin N → ℝ) (ψ : (Fin N → Space) → ℝ)
    (x : Fin N → Space) : ℝ :=
  ∑ i, ∑ k, fderiv ℝ ψ x (Pi.single i (EuclideanSpace.single k 1)) ^ 2 / (2 * mass i)

noncomputable def Particles.energy {N : ℕ} (S : Particles N) (ψ : (Fin N → Space) → ℝ) : ℝ :=
  ∫ x, (kinetic S.mass ψ x + S.potential x * ψ x ^ 2)

noncomputable def Particles.groundEnergy {N : ℕ} (S : Particles N) : ℝ :=
  sInf (S.energy '' {ψ | S.IsState ψ})

/-- The Pauli principle for electrons, of which the first `up` have spin up and the rest spin down. -/
def Pauli {N : ℕ} (up : ℕ) (ψ : (Fin N → Space) → ℝ) : Prop :=
  ∀ i j : Fin N, i ≠ j → (i.val < up ↔ j.val < up) → ∀ x, ψ (x ∘ Equiv.swap i j) = -ψ x

/-- The Coulomb energy of electrons at `x`, among nuclei given as (charge, position). -/
noncomputable def coulomb {N : ℕ} (nuclei : List (ℝ × Space)) (x : Fin N → Space) : ℝ :=
  ∑ i, ((∑ j ∈ Finset.Iio i, 1 / ‖x i - x j‖) - (nuclei.map fun n => n.1 / ‖x i - n.2‖).sum)

/-- The Coulomb repulsion of the nuclei, with each pair counted once. -/
noncomputable def nuclearRepulsion : List (ℝ × Space) → ℝ
  | [] => 0
  | n :: rest => (rest.map fun m => n.1 * m.1 / ‖n.2 - m.2‖).sum + nuclearRepulsion rest

/-- `N` electrons, `up` of them with spin up, among fixed nuclei. -/
noncomputable def molecule (N up : ℕ) (nuclei : List (ℝ × Space)) : Particles N where
  mass _ := 1
  potential x := coulomb nuclei x + nuclearRepulsion nuclei
  Allowed := Pauli up

/-- The same particles, with a further condition on their wave function. -/
def Particles.restrict {N : ℕ} (S : Particles N) (P : ((Fin N → Space) → ℝ) → Prop) : Particles N :=
  { S with Allowed := fun ψ => S.Allowed ψ ∧ P ψ }

/-- The same particles, with `V` added to their potential energy. -/
def Particles.perturb {N : ℕ} (S : Particles N) (V : (Fin N → Space) → ℝ) : Particles N :=
  { S with potential := fun x => S.potential x + V x }

/-- The energy levels, by the min-max principle. They are counted from 0, with multiplicity. -/
noncomputable def Particles.level {N : ℕ} (S : Particles N) (k : ℕ) : ℝ :=
  sInf {E | ∃ ψ : Fin (k + 1) → (Fin N → Space) → ℝ, ∀ c : Fin (k + 1) → ℝ, ∑ a, c a ^ 2 = 1 →
    S.IsState (∑ a, c a • ψ a) ∧ S.energy (∑ a, c a • ψ a) ≤ E}

noncomputable def mean {N : ℕ} (f ψ : (Fin N → Space) → ℝ) : ℝ :=
  ∫ x, f x * ψ x ^ 2

/-- The value of `A` in the ground state, or its least value if there are several: the lower limit of
`A ψ` as the energy of `ψ` tends to the lowest. -/
noncomputable def Particles.groundValue {N : ℕ} (S : Particles N) (A : ((Fin N → Space) → ℝ) → ℝ) : ℝ :=
  sSup {a | ∃ ε > 0, ∀ ψ, S.IsState ψ → S.energy ψ ≤ S.groundEnergy + ε → a ≤ A ψ}

/-- Fock's condition that the spin can't be raised. With `Pauli up`, it makes the total spin exactly `up - N / 2`. -/
def PureSpin {N : ℕ} (up : ℕ) (ψ : (Fin N → Space) → ℝ) : Prop :=
  ∀ j : Fin N, up ≤ j.val → ∀ x, ψ x = ∑ i : Fin N with i.val < up, ψ (x ∘ Equiv.swap i j)

/-- Applying `g` to all the positions at once multiplies `ψ` by `s`. -/
def HasSign {N : ℕ} (g : Space → Space) (s : ℝ) (ψ : (Fin N → Space) → ℝ) : Prop :=
  ∀ x, ψ (g ∘ x) = s * ψ x

noncomputable def rotateAboutZ (θ : ℝ) (r : Space) : Space :=
  !₂[Real.cos θ * r 0 - Real.sin θ * r 1, Real.sin θ * r 0 + Real.cos θ * r 1, r 2]

/-- `ψ` combines only the total orbital angular momenta `m` and `-m` about the z axis. -/
def HasAxialMomentum {N : ℕ} (m : ℕ) (ψ : (Fin N → Space) → ℝ) : Prop :=
  ∀ θ x, ψ (rotateAboutZ θ ∘ x) + ψ (rotateAboutZ (-θ) ∘ x) = 2 * Real.cos (m * θ) * ψ x

noncomputable def nuclei : List (ℝ × Space) :=
  [(7, !₂[0, 0, -0.4]), (2, !₂[0, 0, 1.4])]

noncomputable def states : Particles 7 :=
  (molecule 7 5 nuclei).restrict fun ψ =>
    PureSpin 5 ψ ∧
    HasAxialMomentum 0 ψ ∧
    HasSign (fun r => !₂[r 0, -r 1, r 2]) 1 ψ

noncomputable def quantity : ℝ :=
  states.level 3

def Claim (bound : ℝ) : Prop :=
  bound ≤ quantity
```

## Numerical facts

These assertions were checked in ball arithmetic. The proof assumes them, as the proposition `Facts` about exact real numbers, with their definitions in the namespace `Numerics`. A body of `...` stands for an array in the certificate.

```python
def P(a:Real,b:Real,r:Real)->Real:
    return 1+a*r+b*r**4
def A(z:Real,a:Real,b:Real,l:Real,u:Real)->Real:
    return z*(a+b*u**3)/P(a,b,l)+z*(a+4*b*u**3+z)/(2*P(a,b,l)**2)
def B(z:Real,a:Real,b:Real,i:Nat)->Real:
    return A(z,a,b,real(i)/1000,(real(i)+1)/1000) if i<10000 else 1
def g(r:Real)->Real:
    return max(-1.549,min(1.549,1.549-1.549**2*r))
@table(10001)
def G(i:Nat)->Real:
    return g((real(i)+1)/1000) if i<10000 else -1.549
@table(10001)
def B1(i:Nat)->Real:
    return B(7,0.365,2.601,i)
@table(10001)
def B2(i:Nat)->Real:
    return B(2,1.459,28.469,i)
@table(10001)
def f1(i:Nat)->Real:
    return 7/P(0.365,2.601,real(i)/1000)
@table(10001)
def f2(i:Nat)->Real:
    return 2/P(1.459,28.469,real(i)/1000)
assert all(i+j<1799 or B1(i)+B2(j)+f1(i)*f2(j)<=20.24+6*G(i) for i in range(10001) for j in range(10001))
```

## Proof

Comments that start with `-->` or `/->` are Lean's own output: what is new in the first goal and its hypotheses before the next tactic, apart from very long entries. In them, … is a subterm that hasn't changed since that goal or hypothesis was last shown.

```lean
noncomputable section
open Numerics Filter Topology
def ix (r:ℝ):ℕ := min 10000 ⌊r*1000⌋₊
lemma ixl {r:ℝ} (h:0 ≤ r) : (ix r:ℝ)/1000 ≤ r := by
 have : (ix r:ℝ) ≤ r*1000 := (Nat.le_floor_iff (by positivity)).1 (min_le_right _ _)
 linarith
lemma ixu {r:ℝ} (h:ix r<10000) : r<((ix r:ℝ)+1)/1000 := by
 have : ix r=⌊r*1000⌋₊ := by unfold ix at *; /-> h : min 10000 ⌊r * 1000⌋₊ < 10000  ⊢ min 10000 ⌊r * 1000⌋₊ = ⌊r * 1000⌋₊ -/ omega
 rw [this]; /-> ⊢ r < (↑⌊r * 1000⌋₊ + 1) / 1000 -/ linarith [Nat.lt_floor_add_one (r*1000)]
lemma cell (z a b:ℝ) {r:ℝ} (h:0<r) (H:0 ≤ z∧z ≤ 7∧0 ≤ a∧1 ≤ b) : A z a b r r ≤ B z a b (ix r) := by
 obtain ⟨hz,h7,ha,hb⟩ := H
 --> hz : 0 ≤ z;  h7 : z ≤ 7;  ha : 0 ≤ a;  hb : 1 ≤ b
 have l := ixl h.le
 --> l : ↑(ix r) / 1000 ≤ r
 unfold B A P
 --> ⊢ z * (a + b * r ^ 3) / (1 + a * r + b * r ^ 4) + z * (a + 4 * b * r ^ 3 + z) / (2 * (1 + a * r + b * r ^ 4) ^ 2) ≤ if ix r < 10000 then z * (a + b * ((↑(ix r) + 1) / 1000) ^ 3) / (1 + a * (↑(ix r) / 1000) + b * (↑(ix r) / 1000) ^ 4) + z * (a + 4 * b * ((↑(ix r) + 1) / 1000) ^ 3 + z) / (2 * (1 + a * (↑(ix r) / 1000) + b * (↑(ix r) / 1000) ^ 4) ^ 2) else 1
 split_ifs with k
 --> k : ix r < 10000
 --> ⊢ z * (a + b * r ^ 3) / (1 + a * r + b * r ^ 4) + z * (a + 4 * b * r ^ 3 + z) / (2 * (1 + a * r + b * r ^ 4) ^ 2) ≤ z * (a + b * ((↑(ix r) + 1) / 1000) ^ 3) / (1 + a * (↑(ix r) / 1000) + b * (↑(ix r) / 1000) ^ 4) + z * (a + 4 * b * ((↑(ix r) + 1) / 1000) ^ 3 + z) / (2 * (1 + a * (↑(ix r) / 1000) + b * (↑(ix r) / 1000) ^ 4) ^ 2)
 · have := (ixu k).le
   --> this : r ≤ (↑(ix r) + 1) / 1000
   gcongr
 --> k : ¬ix r < 10000
 --> ⊢ z * (a + b * r ^ 3) / (1 + a * r + b * r ^ 4) + z * (a + 4 * b * r ^ 3 + z) / (2 * (1 + a * r + b * r ^ 4) ^ 2) ≤ 1
 · have : (10000:ℝ) ≤ ix r := by exact_mod_cast not_lt.1 k
   have t : 10 ≤ r := by linarith
   have u : 1*10^3 ≤ b*r^3 := by gcongr
   have v : 10*(a+b*r^3) ≤ r*(a+b*r^3) := by gcongr
   have w : 10*(a+b*r^3) ≤ 1+a*r+b*r^4 := by linarith
   generalize 1+a*r+b*r^4=p at *
   --> p : ℝ;  w : 10 * (a + b * r ^ 3) ≤ p
   --> ⊢ z * (a + b * r ^ 3) / p + z * (a + 4 * b * r ^ 3 + z) / (2 * p ^ 2) ≤ 1
   have : 100 ≤ p := by linarith
   have : z*(a+b*r^3)/p ≤ 0.7 := by rw [div_le_iff₀ (by positivity)]; /-> ⊢ z * (a + b * r ^ 3) ≤ 0.7 * p -/ nlinarith
   have : z*(a+4*b*r^3+z)/(2*p^2) ≤ 0.3 := by
    grw [h7]
    --> ⊢ 7 * (a + 4 * b * r ^ 3 + z) / (2 * p ^ 2) ≤ 0.3
    rw [div_le_iff₀ (by positivity)]; /-> ⊢ 7 * (a + 4 * b * r ^ 3 + z) ≤ 0.3 * (2 * p ^ 2) -/ nlinarith
   linarith
lemma ga {r s:ℝ} (h:r ≤ s) : g s ≤ g r := by unfold g; /-> ⊢ max (-1.549) (min 1.549 (1.549 - 1.549 ^ 2 * s)) ≤ max (-1.549) (min 1.549 (1.549 - 1.549 ^ 2 * r)) -/ gcongr
def W (z a b w c d r s:ℝ) := A z a b r r+A w c d s s+z/P a b r*(w/P c d s)
lemma num (F:Facts) {r s:ℝ} (hr:0<r) (hs:0<s) (h:1.8 ≤ r+s) : W 7 0.365 2.601 2 1.459 28.469 r s ≤ 20.24+6*g r := by
 have l (r) : ix r<10001 := by unfold ix; /-> ⊢ min 10000 ⌊r * 1000⌋₊ < 10001 -/ omega
 obtain ⟨F⟩ := F
 --> F : ∀ i < 10001, ∀ j < 10001, i + j < 1799 ∨ B1 i + B2 j + f1 i * f2 j ≤ 20.24 + 6 * G i
 --> right✝ : True
 have k := F (ix r) (by simpa using l r) (ix s) (by simpa using l s)
 --> k : ix r + ix s < 1799 ∨ B1 (ix r) + B2 (ix s) + f1 (ix r) * f2 (ix s) ≤ 20.24 + 6 * G (ix r)
 rcases k with k|k
 --> k : ix r + ix s < 1799
 · have := @ixu r (by omega)
   --> this : r < (↑(ix r) + 1) / 1000
   have := @ixu s (by omega)
   --> this : s < (↑(ix s) + 1) / 1000
   have : (ix r:ℝ)+ix s ≤ 1798 := by exact_mod_cast Nat.le_of_lt_succ k
   linarith
 --> k : B1 (ix r) + B2 (ix s) + f1 (ix r) * f2 (ix s) ≤ 20.24 + 6 * G (ix r)
 have := cell 7 0.365 2.601 hr (by norm_num)
 --> this : A 7 0.365 2.601 r r ≤ B 7 0.365 2.601 (ix r)
 have := cell 2 1.459 28.469 hs (by norm_num)
 --> this : A 2 1.459 28.469 s s ≤ B 2 1.459 28.469 (ix s)
 have : G (ix r) ≤ g r := by
  unfold G; split_ifs with q
  --> q : ix r < 10000  ⊢ g ((↑(ix r) + 1) / 1000) ≤ g r
  exacts [ga (ixu q).le,le_max_left _ _]
 have : 7/P 0.365 2.601 r*(2/P 1.459 28.469 s) ≤ f1 (ix r)*f2 (ix s) := by
  have := ixl hr.le
  --> this : ↑(ix r) / 1000 ≤ r
  have := ixl hs.le
  --> this : ↑(ix s) / 1000 ≤ s
  unfold f1 f2 P; /-> ⊢ 7 / (1 + 0.365 * r + 2.601 * r ^ 4) * (2 / (1 + 1.459 * s + 28.469 * s ^ 4)) ≤ 7 / (1 + 0.365 * (↑(ix r) / 1000) + 2.601 * (↑(ix r) / 1000) ^ 4) * (2 / (1 + 1.459 * (↑(ix s) / 1000) + 28.469 * (↑(ix s) / 1000) ^ 4)) -/ gcongr
 unfold B1 B2 at k; unfold W; /-> k : B 7 0.365 2.601 (ix r) + B 2 1.459 28.469 (ix s) + f1 (ix r) * f2 (ix s) ≤ 20.24 + 6 * G (ix r)  ⊢ A 7 0.365 2.601 r r + A 2 1.459 28.469 s s + 7 / P 0.365 2.601 r * (2 / P 1.459 28.469 s) ≤ 20.24 + 6 * g r -/ linarith
lemma gp {r s d:ℝ} (h:0<d) (k:d ≤ r+s) : g r+g s ≤ 1/d := by
 have : 0<1/d := by positivity
 have : 2*1.549-1.549^2*d ≤ 1/d := by rw [le_div_iff₀ h]; /-> ⊢ (2 * 1.549 - 1.549 ^ 2 * d) * d ≤ 1 -/ nlinarith [sq_nonneg (1.549*d-1)]
 simp only [g,max_def,min_def]; /-> ⊢ ((if -1.549 ≤ if 1.549 ≤ 1.549 - 1.549 ^ 2 * r then 1.549 else 1.549 - 1.549 ^ 2 * r then if 1.549 ≤ 1.549 - 1.549 ^ 2 * r then 1.549 else 1.549 - 1.549 ^ 2 * r else -1.549) + if -1.549 ≤ if 1.549 ≤ 1.549 - 1.549 ^ 2 * s then 1.549 else 1.549 - 1.549 ^ 2 * s then if 1.549 ≤ 1.549 - 1.549 ^ 2 * s then 1.549 else 1.549 - 1.549 ^ 2 * s else -1.549) ≤ 1 / d -/ split_ifs <;> linarith
abbrev X := Fin 7 → Space
instance : (volume:Measure X).IsAddHaarMeasure := Measure.pi.isAddHaarMeasure _
def e (i:Fin 7) (k:Fin 3):X := Pi.single i (EuclideanSpace.single k 1)
structure Nice (u:X→ℝ):Prop where
 d : ContDiff ℝ (⊤:ℕ∞) u
 c : HasCompactSupport u
 n : ∫ x,u x^2=1
variable {u:X→ℝ}
lemma Nice.i (h:Nice u) {f:X→ℝ} (c:Continuous f) : Integrable fun x=>f x*u x^2 :=
 by
 have a : HasCompactSupport (fun x=>u x^2) := h.c.comp_left (g:=fun t:ℝ=>t^2) (by simp)
 have := h.d.continuous
 --> this : Continuous u
 exact Continuous.integrable_of_hasCompactSupport (by fun_prop) a.mul_left
lemma Nice.k (h:Nice u) (v:X) : Integrable fun x=>fderiv ℝ u x v^2 := by
 have := h.d.continuous_fderiv (by simp)
 --> this : Continuous (fderiv ℝ u)
 exact Continuous.integrable_of_hasCompactSupport (by fun_prop) ((h.c.fderiv_apply ℝ v).comp_left (g:=fun t:ℝ=>t^2) (by simp))
def Le (u f:X→ℝ) (t:ℝ) := Integrable (fun x=>f x*u x^2) ∧ ∫ x,f x*u x^2 ≤ t
lemma Le.add {f p t s} (a:Le u f t) (b:Le u p s) : Le u (fun x=>f x+p x) (t+s) := by
 simp only [Le,add_mul]; rw [integral_add a.1 b.1]; /-> ⊢ Integrable (fun x => f x * u x ^ 2 + p x * u x ^ 2) volume ∧ (∫ (a : X), f a * u a ^ 2) + ∫ (a : X), p a * u a ^ 2 ≤ t + s -/ exact ⟨a.1.add b.1,add_le_add a.2 b.2⟩
lemma Le.mul {f t} (a:Le u f t) (c:ℝ) (h:0 ≤ c) : Le u (fun x=>c*f x) (c*t) := by
 simp only [Le,mul_assoc,integral_const_mul]; /-> ⊢ Integrable (fun x => c * (f x * u x ^ 2)) volume ∧ c * ∫ (a : X), f a * u a ^ 2 ≤ c * t -/ exact ⟨a.1.const_mul c,mul_le_mul_of_nonneg_left a.2 h⟩
lemma lsum {n} {f:Fin n→X→ℝ} {t:Fin n→ℝ} (a:∀i,Le u (f i) (t i)) : Le u (fun x=>∑i,f i x) (∑i,t i) := by
 simp only [Le,Finset.sum_mul]; rw [integral_finset_sum _ fun i _=>(a i).1]
 --> ⊢ Integrable (fun x => ∑ i, f i x * u x ^ 2) volume ∧ ∑ i, ∫ (a : X), f i a * u a ^ 2 ≤ ∑ i, t i
 exact ⟨integrable_finset_sum _ fun i _=>(a i).1,Finset.sum_le_sum fun i _=>(a i).2⟩
lemma Nice.l (h:Nice u) (c:ℝ) : Le u (fun _=>c) c := ⟨h.i continuous_const,by simp [integral_const_mul,h.n]⟩
lemma Le.mono {f t} {p:X→ℝ} (a:Le u f t) (i:Integrable fun x=>p x*u x^2) (h:∀x,p x ≤ f x) : Le u p t :=
 ⟨i,(integral_mono i a.1 fun x=>mul_le_mul_of_nonneg_right (h x) (sq_nonneg _)).trans a.2⟩
lemma ibp (h:Nice u) {f:X→ℝ} (d:ContDiff ℝ 1 f) (v:X) : Le u (fun x=>fderiv ℝ f x v-f x^2) (∫x,fderiv ℝ u x v^2) := by
 have c := d.continuous
 --> c : Continuous f
 have := d.continuous_fderiv (by simp)
 --> this : Continuous (fderiv ℝ f)
 have := h.d.continuous_fderiv (by simp)
 --> this : Continuous (fderiv ℝ u)
 have := h.d.continuous
 --> this : Continuous u
 have du := h.d.differentiable (by simp)
 --> du : Differentiable ℝ u
 have q (x) : fderiv ℝ (fun x=>u x^2) x v=2*u x*fderiv ℝ u x v := by
  rw [((du x).hasFDerivAt.pow 2).fderiv]; /-> ⊢ ((2 • u x ^ (2 - 1)) • fderiv ℝ u x) v = 2 * u x * (fderiv ℝ u x) v -/ simp
 have j : Integrable fun x=>f x*fderiv ℝ (fun x=>u x^2) x v := by
  simp only [q]
  --> ⊢ Integrable (fun x => f x * (2 * u x * (fderiv ℝ u x) v)) volume
  exact Continuous.integrable_of_hasCompactSupport (by fun_prop) (h.c.fderiv_apply ℝ v).mul_left.mul_left
 have k := h.i (f:=fun x=>fderiv ℝ f x v) (by fun_prop)
 --> k : Integrable (fun x => (fderiv ℝ f x) v * u x ^ 2) volume
 have l := h.i (f:=fun x=>fderiv ℝ f x v-f x^2) (by fun_prop)
 --> l : Integrable (fun x => ((fderiv ℝ f x) v - f x ^ 2) * u x ^ 2) volume
 have b := integral_mul_fderiv_eq_neg_fderiv_mul_of_integrable k j (h.i c) (fun x _=>d.differentiable (by simp) x) (fun x _=>(du x).pow 2)
 --> b : ∫ (x : X), f x * (fderiv ℝ (fun x => u x ^ 2) x) v = -∫ (x : X), (fderiv ℝ f x) v * u x ^ 2
 have m := integral_mono l ((k.add j).add (h.k v)) (fun x=>by
  --> x : X
  --> ⊢ ((fderiv ℝ f x) v - f x ^ 2) * u x ^ 2 ≤ (((fun x => (fderiv ℝ f x) v * u x ^ 2) + fun x => f x * (fderiv ℝ (fun x => u x ^ 2) x) v) + fun x => (fderiv ℝ u x) v ^ 2) x
  simp only [Pi.add_apply,q]; /-> ⊢ … ≤ (fderiv ℝ f x) v * u x ^ 2 + f x * (2 * u x * (fderiv ℝ u x) v) + (fderiv ℝ u x) v ^ 2 -/ nlinarith [sq_nonneg (f x*u x+fderiv ℝ u x v)])
 --> m : ∫ (x : X), ((fderiv ℝ f x) v - f x ^ 2) * u x ^ 2 ≤ ∫ (x : X), (((fun x => (fderiv ℝ f x) v * u x ^ 2) + fun x => f x * (fderiv ℝ (fun x => u x ^ 2) x) v) + fun x => (fderiv ℝ u x) v ^ 2) x
 rw [integral_add' (k.add j) (h.k v),integral_add' k j] at m
 --> m : … ≤ ((∫ (a : X), (fderiv ℝ f a) v * u a ^ 2) + ∫ (a : X), f a * (fderiv ℝ (fun x => u x ^ 2) a) v) + ∫ (a : X), (fderiv ℝ u a) v ^ 2
 exact ⟨l,by linarith⟩
def R (t:ℝ) (y:Space) := √(‖y‖^2+t)
lemma rl {t:ℝ} (h:0<t) (y) : ‖y‖ ≤ R t y := Real.le_sqrt_of_sq_le (by linarith)
lemma rp {t:ℝ} (h:0<t) (y) : 0<R t y := by unfold R; positivity
lemma field {z a b t:ℝ} (hz:0 ≤ z) (ha:0 ≤ a) (hb:0 ≤ b) (ht:0<t) (i:Fin 7) (p:Space) :
 ∃ f:X→Space,(∀k,ContDiff ℝ 1 fun x=>f x k) ∧ ∀x, let r:=R t (x i-p)
 ‖f x‖ ≤ z/P a b r ∧ 2*(z/r)-2*A z a b r r+(z/P a b r)^2 ≤ ∑k,fderiv ℝ (fun x=>f x k) x (e i k) := by
 let q (r:ℝ) := z/(r*P a b r)
 have dr : ContDiff ℝ 1 fun x:X=>R t (x i-p) :=
  ((ContDiff.norm_sq ℝ (by fun_prop)).add contDiff_const).sqrt (fun x=>by positivity)
 refine ⟨fun x=>q (R t (x i-p)) • (x i-p),fun k=>?_,fun x=>?_⟩
 --> k : Fin 3  ⊢ ContDiff ℝ 1 fun x => ((fun x => q (R t (x i - p)) • (x i - p)) x).ofLp k
 · refine ContDiff.mul (contDiff_const.div (dr.mul ((contDiff_const.add (contDiff_const.mul dr)).add (contDiff_const.mul (dr.pow 4)))) fun x=>?_) (show ContDiff ℝ 1 fun x:X=>x i k-p k by fun_prop)
   --> x : X  ⊢ R t (x i - p) * P a b (R t (x i - p)) ≠ 0
   have := rp ht (x i-p)
   --> this : 0 < R t (x i - p)
   try unfold P
   --> ⊢ R t (x i - p) * (1 + a * R t (x i - p) + b * R t (x i - p) ^ 4) ≠ 0
   positivity
 --> x : X
 --> ⊢ let r := R t (x i - p); ‖(fun x => q (R t (x i - p)) • (x i - p)) x‖ ≤ z / P a b r ∧ … ≤ ∑ k, (fderiv ℝ (fun x => ((fun x => q (R t (x i - p)) • (x i - p)) x).ofLp k) x) (e i k)
 intro r
 --> r : ℝ
 --> ⊢ ‖(fun x => q (R t (x i - p)) • (x i - p)) x‖ ≤ z / P a b r ∧ 2 * (z / r) - 2 * A z a b r r + (z / P a b r) ^ 2 ≤ ∑ k, (fderiv ℝ (fun x => ((fun x => q (R t (x i - p)) • (x i - p)) x).ofLp k) x) (e i k)
 have hr:0<r := rp ht _
 have l:‖x i-p‖ ≤ r := rl ht _
 have hp:0<P a b r := by unfold P; /-> ⊢ 0 < 1 + a * r + b * r ^ 4 -/ positivity
 constructor
 --> ⊢ ‖(fun x => q (R t (x i - p)) • (x i - p)) x‖ ≤ z / P a b r
 · change ‖(z/(r*P a b r)) • (x i-p)‖ ≤ _
   --> ⊢ ‖(z / (r * P a b r)) • (x i - p)‖ ≤ z / P a b r
   rw [norm_smul,Real.norm_of_nonneg (by positivity)]
   --> ⊢ z / (r * P a b r) * ‖x i - p‖ ≤ z / P a b r
   grw [l]; apply le_of_eq; /-> ⊢ z / (r * P a b r) * r = z / P a b r -/ field_simp
 --> ⊢ 2 * (z / r) - 2 * A z a b r r + (z / P a b r) ^ 2 ≤ ∑ k, (fderiv ℝ (fun x => ((fun x => q (R t (x i - p)) • (x i - p)) x).ofLp k) x) (e i k)
 let m := z*(1+2*a*r+5*b*r^4)/(r*P a b r)^2
 have I := hasDerivAt_id' r
 --> I : HasDerivAt (fun x => x) 1 r
 have dq : HasDerivAt q (-m) r := by
  refine ((hasDerivAt_const r z).div (I.mul (((I.const_mul a).const_add 1).add ((I.pow 4).const_mul b))) (mul_pos hr hp).ne').congr_deriv ?_
  --> ⊢ (0 * ((fun x => x) * ((fun x => 1 + a * x) + fun y => b * ((fun x => x) ^ 4) y)) r - z * (1 * ((fun x => 1 + a * x) + fun y => b * ((fun x => x) ^ 4) y) r + r * (a * 1 + b * (↑4 * r ^ (4 - 1) * 1)))) / ((fun x => x) * ((fun x => 1 + a * x) + fun y => b * ((fun x => x) ^ 4) y)) r ^ 2 = -m
  simp [m,P]; /-> ⊢ -(z * (1 + a * r + b * r ^ 4 + r * (a + b * (4 * r ^ 3)))) / (r * (1 + a * r + b * r ^ 4)) ^ 2 = -(z * (1 + 2 * a * r + 5 * b * r ^ 4) / (r * (1 + a * r + b * r ^ 4)) ^ 2) -/ ring
 have dy := (hasFDerivAt_apply (𝕜:=ℝ) i x).sub_const p
 --> dy : HasFDerivAt (fun x => x i - p) (ContinuousLinearMap.proj i) x
 have d := dq.comp_hasFDerivAt x ((dy.norm_sq.add_const t).sqrt (by positivity))
 --> d : HasFDerivAt (q ∘ fun y => √(‖y i - p‖ ^ 2 + t)) (-m • (1 / (2 * √(‖x i - p‖ ^ 2 + t))) • 2 • (innerSL ℝ) (x i - p) ∘SL ContinuousLinearMap.proj i) x
 have E (k) : fderiv ℝ (fun x:X=>(q (R t (x i-p)) • (x i-p)) k) x (e i k)=q r-m/r*((x i-p) k)^2 := by
  have D := (d.mul ((EuclideanSpace.proj (𝕜:=ℝ) k).hasFDerivAt.comp x dy)).fderiv
  --> D : fderiv ℝ ((q ∘ fun y => √(‖y i - p‖ ^ 2 + t)) * ⇑(EuclideanSpace.proj k) ∘ fun x => x i - p) x = (q ∘ fun y => √(‖y i - p‖ ^ 2 + t)) x • EuclideanSpace.proj k ∘SL ContinuousLinearMap.proj i + (⇑(EuclideanSpace.proj k) ∘ fun x => x i - p) x • -m • (1 / (2 * √(‖x i - p‖ ^ 2 + t))) • 2 • (innerSL ℝ) (x i - p) ∘SL ContinuousLinearMap.proj i
  refine (congrArg (fun L:X→L[ℝ]ℝ=>L (e i k)) D).trans ?_
  --> ⊢ ((q ∘ fun y => √(‖y i - p‖ ^ 2 + t)) x • EuclideanSpace.proj k ∘SL ContinuousLinearMap.proj i + (⇑(EuclideanSpace.proj k) ∘ fun x => x i - p) x • -m • (1 / (2 * √(‖x i - p‖ ^ 2 + t))) • 2 • (innerSL ℝ) (x i - p) ∘SL ContinuousLinearMap.proj i) (e i k) = q r - m / r * (x i - p).ofLp k ^ 2
  have : √(‖x i-p‖^2+t)=r := rfl
  simp [e,this,EuclideanSpace.inner_single_right]; /-> ⊢ q r + -(((x i).ofLp k - p.ofLp k) * (m * (r⁻¹ * 2⁻¹ * (2 * ((x i).ofLp k - p.ofLp k))))) = q r - m / r * ((x i).ofLp k - p.ofLp k) ^ 2 -/ ring
 simp only [E]
 --> ⊢ 2 * (z / r) - 2 * A z a b r r + (z / P a b r) ^ 2 ≤ ∑ x_1, (q r - m / r * (x i - p).ofLp x_1 ^ 2)
 rw [Finset.sum_sub_distrib,←Finset.mul_sum,←EuclideanSpace.real_norm_sq_eq]
 --> ⊢ 2 * (z / r) - 2 * A z a b r r + (z / P a b r) ^ 2 ≤ ∑ x, q r - m / r * ‖x i - p‖ ^ 2
 have : 0 ≤ m := by positivity
 grw [l]
 --> ⊢ 2 * (z / r) - 2 * A z a b r r + (z / P a b r) ^ 2 ≤ ∑ x, q r - m / r * r ^ 2
 apply le_of_eq; simp [q,m,A]; field_simp; unfold P; /-> ⊢ z * (2 * (1 + a * r + b * r ^ 4) ^ 2 - r * (2 * (a + r ^ 3 * b) * (1 + a * r + b * r ^ 4) + (a + r ^ 3 * b * 4 + z)) + z * r) = z * ((1 + a * r + b * r ^ 4) * 3 - (1 + 2 * r * a + r ^ 4 * b * 5)) -/ ring
def pa:Space := !₂[0,0,-0.4]
def pb:Space := !₂[0,0,1.4]
lemma dab : ‖pa-pb‖=1.8 := by
 rw [←sq_eq_sq₀ (by positivity) (by norm_num),EuclideanSpace.real_norm_sq_eq]
 simp [pa,pb,Fin.sum_univ_three]; norm_num
lemma ane (i:Fin 7) (p:Space) : ∀ᵐ x:X,x i≠p := Measure.ae_eval_ne (fun _:Fin 7=>(volume:Measure Space)) i p
lemma fatou {f:ℕ→X→ℝ} {p:X→ℝ} {t} (h:∀n,Le u (f n) t) (z:∀n x,0 ≤ f n x) (l:∀ᵐ x,Tendsto (f · x) atTop (𝓝 (p x))) : Le u p t := by
 have L := l.mono fun x h=>h.mul_const (u x^2)
 --> L : ∀ᵐ (x : X), Tendsto (fun x_1 => f x_1 x * u x ^ 2) atTop (𝓝 (p x * u x ^ 2))
 have Z (n x) := mul_nonneg (z n x) (sq_nonneg (u x))
 --> Z : ∀ (n : ℕ) (x : X), 0 ≤ f n x * u x ^ 2
 have m := aestronglyMeasurable_of_tendsto_ae _ (fun n=>(h n).1.1) L
 --> m : AEStronglyMeasurable (fun x => p x * u x ^ 2) volume
 have N : 0 ≤ᵐ[volume] fun x=>p x*u x^2 := L.mono fun x h=>ge_of_tendsto' h (Z · x)
 have b : ∫⁻x,ENNReal.ofReal (p x*u x^2) ≤ ENNReal.ofReal t := by
  rw [lintegral_congr_ae (L.mono fun x h=>(ENNReal.tendsto_ofReal h).liminf_eq.symm)]
  --> ⊢ ∫⁻ (a : X), liminf (fun a_1 => ENNReal.ofReal (f a_1 a * u a ^ 2)) atTop ≤ ENNReal.ofReal t
  refine (lintegral_liminf_le' fun n=>(h n).1.aemeasurable.ennreal_ofReal).trans (liminf_le_of_frequently_le' (.of_forall fun n=>?_))
  --> n : ℕ  ⊢ ∫⁻ (a : X), ENNReal.ofReal (f n a * u a ^ 2) ≤ ENNReal.ofReal t
  rw [←ofReal_integral_eq_lintegral_ofReal (h n).1 (.of_forall (Z n))]
  --> ⊢ ENNReal.ofReal (∫ (x : X), f n x * u x ^ 2) ≤ ENNReal.ofReal t
  exact ENNReal.ofReal_le_ofReal (h n).2
 refine ⟨⟨m,(hasFiniteIntegral_iff_ofReal N).2 (b.trans_lt (by simp))⟩,?_⟩
 --> ⊢ ∫ (x : X), p x * u x ^ 2 ≤ t
 rw [integral_eq_lintegral_of_nonneg_ae N m]
 --> ⊢ (∫⁻ (a : X), ENNReal.ofReal (p a * u a ^ 2)).toReal ≤ t
 exact ENNReal.toReal_le_of_le_ofReal ((integral_nonneg (Z 0)).trans (h 0).2) b
lemma one (h:Nice u) (z a b w c d C:ℝ) (H:0 ≤ z∧0 ≤ a∧0 ≤ b∧0 ≤ w∧0 ≤ c∧0 ≤ d) (v:ℝ→ℝ) (cv:Continuous v) (hC:∀r,v r ≤ C)
 (hv:∀l r s,l ≤ r→0<r→0<s→1.8 ≤ r+s→W z a b w c d r s ≤ v l) (i:Fin 7) :
 Le u (fun x=>z/‖x i-pa‖+w/‖x i-pb‖-v ‖x i-pa‖) (1/2*∑k,∫x,fderiv ℝ u x (e i k)^2) := by
 obtain ⟨hz,ha,hb,hw,hc,hd⟩ := H
 --> hz : 0 ≤ z;  ha : 0 ≤ a;  hb : 0 ≤ b;  hw : 0 ≤ w;  hc : 0 ≤ c;  hd : 0 ≤ d
 have K (t:ℝ) (ht:0<t) : Le u (fun x=>z/R t (x i-pa)+w/R t (x i-pb)+(C-v ‖x i-pa‖)) ((1/2*∑k,∫x,fderiv ℝ u x (e i k)^2)+C) := by
  obtain ⟨f,df,F⟩ := field hz ha hb ht i pa
  --> f : X → Space;  df : ∀ (k : Fin 3), ContDiff ℝ 1 fun x => (f x).ofLp k
  --> F : ∀ (x : X), have r := R t (x i - pa); ‖f x‖ ≤ z / P a b r ∧ 2 * (z / r) - 2 * A z a b r r + (z / P a b r) ^ 2 ≤ ∑ k, (fderiv ℝ (fun x => (f x).ofLp k) x) (e i k)
  obtain ⟨p,dp,Q⟩ := field hw hc hd ht i pb
  --> p : X → Space;  dp : ∀ (k : Fin 3), ContDiff ℝ 1 fun x => (p x).ofLp k
  --> Q : ∀ (x : X), have r := R t (x i - pb); ‖p x‖ ≤ w / P c d r ∧ 2 * (w / r) - 2 * A w c d r r + (w / P c d r) ^ 2 ≤ ∑ k, (fderiv ℝ (fun x => (p x).ofLp k) x) (e i k)
  refine (((lsum fun k=>ibp h ((df k).add (dp k)) (e i k)).mul (1/2) (by norm_num)).add (h.l C)).mono (h.i ?_) fun x=>?_
  --> ⊢ Continuous fun x => z / R t (x i - pa) + w / R t (x i - pb) + (C - v ‖x i - pa‖)
  · unfold R; /-> ⊢ Continuous fun x => z / √(‖x i - pa‖ ^ 2 + t) + w / √(‖x i - pb‖ ^ 2 + t) + (C - v ‖x i - pa‖) -/ fun_prop (disch:=intros;positivity)
  --> x : X
  --> ⊢ … ≤ 1 / 2 * ∑ i_1, ((fderiv ℝ (fun x => (f x).ofLp i_1 + (p x).ofLp i_1) x) (e i i_1) - ((f x).ofLp i_1 + (p x).ofLp i_1) ^ 2) + C
  obtain ⟨f1,f2⟩ := F x
  --> f1 : ‖f x‖ ≤ z / P a b (R t (x i - pa))
  --> f2 : 2 * (z / R t (x i - pa)) - 2 * A z a b (R t (x i - pa)) (R t (x i - pa)) + (z / P a b (R t (x i - pa))) ^ 2 ≤ ∑ k, (fderiv ℝ (fun x => (f x).ofLp k) x) (e i k)
  obtain ⟨p1,p2⟩ := Q x
  --> p1 : ‖p x‖ ≤ w / P c d (R t (x i - pb))
  --> p2 : 2 * (w / R t (x i - pb)) - 2 * A w c d (R t (x i - pb)) (R t (x i - pb)) + (w / P c d (R t (x i - pb))) ^ 2 ≤ ∑ k, (fderiv ℝ (fun x => (p x).ofLp k) x) (e i k)
  have n := pow_le_pow_left₀ (norm_nonneg _) (norm_add_le_of_le f1 p1) 2
  --> n : ‖f x + p x‖ ^ 2 ≤ (z / P a b (R t (x i - pa)) + w / P c d (R t (x i - pb))) ^ 2
  rw [EuclideanSpace.real_norm_sq_eq] at n
  --> n : ∑ i, (f x + p x).ofLp i ^ 2 ≤ (z / P a b (R t (x i - pa)) + w / P c d (R t (x i - pb))) ^ 2
  have V := hv _ _ _ (rl ht (x i-pa)) (rp ht _) (rp ht (x i-pb)) (by
   --> ⊢ 1.8 ≤ R t (x i - pa) + R t (x i - pb)
   linarith [dab,rl ht (x i-pa),rl ht (x i-pb),norm_sub_rev pa (x i),norm_sub_le_norm_sub_add_norm_sub pa (x i) pb])
  --> V : W z a b w c d (R t (x i - pa)) (R t (x i - pb)) ≤ v ‖x i - pa‖
  have E (k) := fderiv_fun_add ((df k).differentiable (by simp) x) ((dp k).differentiable (by simp) x)
  --> E : ∀ (k : Fin 3), fderiv ℝ (fun y => (f y).ofLp k + (p y).ofLp k) x = fderiv ℝ (fun x => (f x).ofLp k) x + fderiv ℝ (fun x => (p x).ofLp k) x
  simp only [E,ContinuousLinearMap.add_apply,Finset.sum_sub_distrib,Finset.sum_add_distrib,W,PiLp.add_apply] at n V ⊢
  --> n : ∑ i, ((f x).ofLp i + (p x).ofLp i) ^ 2 ≤ (z / P a b (R t (x i - pa)) + w / P c d (R t (x i - pb))) ^ 2
  --> V : A z a b (R t (x i - pa)) (R t (x i - pa)) + A w c d (R t (x i - pb)) (R t (x i - pb)) + z / P a b (R t (x i - pa)) * (w / P c d (R t (x i - pb))) ≤ v ‖x i - pa‖
  --> ⊢ … ≤ 1 / 2 * (∑ x_1, (fderiv ℝ (fun x => (f x).ofLp x_1) x) (e i x_1) + ∑ x_1, (fderiv ℝ (fun x => (p x).ofLp x_1) x) (e i x_1) - ∑ x_1, ((f x).ofLp x_1 + (p x).ofLp x_1) ^ 2) + C
  linarith
 have L := fatou (p:=fun x=>z/‖x i-pa‖+w/‖x i-pb‖+(C-v ‖x i-pa‖)) (fun n:ℕ=>K (1/(n+1)) (by positivity)) (fun n x=>add_nonneg (by unfold R; positivity) (sub_nonneg.2 (hC _))) (by
  --> ⊢ ∀ᵐ (x : X), Tendsto (fun x_1 => z / R (1 / (↑x_1 + 1)) (x i - pa) + w / R (1 / (↑x_1 + 1)) (x i - pb) + (C - v ‖x i - pa‖)) atTop (𝓝 (z / ‖x i - pa‖ + w / ‖x i - pb‖ + (C - v ‖x i - pa‖)))
  filter_upwards [ane i pa,ane i pb] with x a b
  --> hv : ∀ (l r s : ℝ), l ≤ r → 0 < r → 0 < s → 1.8 ≤ r + s → W z a✝ b✝ w c d r s ≤ v l;  ha : 0 ≤ a✝
  --> hb : 0 ≤ b✝;  x : X;  a : x i ≠ pa;  b : x i ≠ pb
  have T (y:Space) : Tendsto (fun n:ℕ=>R (1/(n+1)) y) atTop (𝓝 ‖y‖) := by
   have Q := (tendsto_one_div_add_atTop_nhds_zero_nat.const_add (‖y‖^2)).sqrt
   --> Q : Tendsto (fun x => √(‖y‖ ^ 2 + 1 / (↑x + 1))) atTop (𝓝 √(‖y‖ ^ 2 + 0))
   rw [add_zero,Real.sqrt_sq (norm_nonneg y)] at Q
   --> Q : Tendsto (fun x => √(‖y‖ ^ 2 + 1 / (↑x + 1))) atTop (𝓝 ‖y‖)
   exact Q
  exact ((tendsto_const_nhds.div (T _) (by simpa [sub_eq_zero])).add (tendsto_const_nhds.div (T _) (by simpa [sub_eq_zero]))).add_const _)
 --> L : Le u (fun x => z / ‖x i - pa‖ + w / ‖x i - pb‖ + (C - v ‖x i - pa‖)) ((1 / 2 * ∑ k, ∫ (x : X), (fderiv ℝ u x) (e i k) ^ 2) + C)
 convert L.add (h.l (-C)) using 1
 --> ⊢ … = fun x => z / ‖x i - pa‖ + w / ‖x i - pb‖ + (C - v ‖x i - pa‖) + -C
 · ext x; /-> x : X  ⊢ z / ‖x i - pa‖ + w / ‖x i - pb‖ - v ‖x i - pa‖ = z / ‖x i - pa‖ + w / ‖x i - pb‖ + (C - v ‖x i - pa‖) + -C -/ ring
 --> ⊢ 1 / 2 * … = (1 / 2 * ∑ k, ∫ (x : X), (fderiv ℝ u x) (e i k) ^ 2) + C + -C
 · ring
def T (u:X→ℝ) := ∑i,1/2*∑k,∫x,fderiv ℝ u x (e i k)^2
def U (x:X) := ∑i,(7/‖x i-pa‖+2/‖x i-pb‖)
def V (x:X) := ∑i,∑j∈Finset.Iio i,1/‖x i-x j‖
lemma pot (x) : states.potential x=V x-U x+70/9 := by
 change coulomb [(7,pa),(2,pb)] x+nuclearRepulsion [(7,pa),(2,pb)]=_
 --> ⊢ coulomb [(7, pa), (2, pb)] x + nuclearRepulsion [(7, pa), (2, pb)] = V x - U x + 70 / 9
 simp [coulomb,nuclearRepulsion,dab,U,V]; /-> ⊢ 7 * 2 / 1.8 = 70 / 9 -/ norm_num
lemma coer (h:Nice u) : Le u U (1/2*(T u+1134)) := by
 have := ((lsum (one h 14 0 0 4 0 0 162 (by norm_num) (fun _=>162) continuous_const (by simp) (by intros; norm_num [W,A,P]))).add (h.l 1134)).mul (1/2) (by norm_num)
 --> this : Le u (fun x => 1 / 2 * (∑ i, (14 / ‖x i - pa‖ + 4 / ‖x i - pb‖ - 162) + 1134)) (1 / 2 * ((∑ i, 1 / 2 * ∑ k, ∫ (x : X), (fderiv ℝ u x) (e i k) ^ 2) + 1134))
 unfold T
 --> ⊢ Le u U (1 / 2 * ((∑ i, 1 / 2 * ∑ k, ∫ (x : X), (fderiv ℝ u x) (e i k) ^ 2) + 1134))
 convert this using 1
 --> ⊢ U = fun x => 1 / 2 * (∑ i, (14 / ‖x i - pa‖ + 4 / ‖x i - pb‖ - 162) + 1134)
 ext x; simp only [U,Fin.sum_univ_seven]; /-> x : X  ⊢ (long) -/ ring
open Classical in
lemma en (h:Nice u) : states.energy u=if Integrable (fun x=>V x*u x^2) then T u-(∫x,U x*u x^2)+70/9+∫x,V x*u x^2 else 0 := by
 have j (i) := (integrable_finset_sum Finset.univ fun k _=>h.k (e i k)).const_mul (1/2)
 --> j : ∀ (i : Fin 7), Integrable (fun x => 1 / 2 * ∑ i_1, (fderiv ℝ u x) (e i i_1) ^ 2) volume
 have k := integrable_finset_sum Finset.univ fun i _=>j i
 --> k : Integrable (fun a => ∑ i, 1 / 2 * ∑ i_1, (fderiv ℝ u a) (e i i_1) ^ 2) volume
 let f (x) := (∑i,1/2*∑k,fderiv ℝ u x (e i k)^2)-U x*u x^2
 have a : Integrable f := k.sub (coer h).1
 have b : Integrable fun x=>f x+70/9*u x^2 := a.add (h.l _).1
 have E : states.energy u=∫x,f x+70/9*u x^2+V x*u x^2 := by
  unfold Particles.energy; congr 1; ext x
  --> x : Fin 7 → Space
  --> ⊢ kinetic states.mass u x + states.potential x * u x ^ 2 = f x + 70 / 9 * u x ^ 2 + V x * u x ^ 2
  simp only [pot,f,kinetic,e,show ∀i,states.mass i=1 from fun _=>rfl,←Finset.sum_div,←Finset.mul_sum]; /-> ⊢ (∑ i, ∑ i_1, (fderiv ℝ u x) (Pi.single i (EuclideanSpace.single i_1 1)) ^ 2) / (2 * 1) + (V x - U x + 70 / 9) * u x ^ 2 = 1 / 2 * ∑ i, ∑ k, (fderiv ℝ u x) (Pi.single i (EuclideanSpace.single k 1)) ^ 2 - U x * u x ^ 2 + 70 / 9 * u x ^ 2 + V x * u x ^ 2 -/ ring
 rw [E]; split_ifs with v
 --> v : Integrable (fun x => V x * u x ^ 2) volume
 --> ⊢ ∫ (x : X), f x + 70 / 9 * u x ^ 2 + V x * u x ^ 2 = …
 · rw [integral_add b v,integral_add a (h.l _).1,integral_const_mul,h.n,integral_sub k (coer h).1,integral_finset_sum _ fun i _=>j i]
   --> ⊢ ((∑ i, ∫ (a : X), 1 / 2 * ∑ i_1, (fderiv ℝ u a) (e i i_1) ^ 2) - ∫ (a : X), U a * u a ^ 2) + 70 / 9 * 1 + ∫ (a : X), V a * u a ^ 2 = …
   simp only [T,integral_const_mul,mul_one,fun i=>integral_finset_sum Finset.univ fun k _=>h.k (e i k)]
 --> v : ¬Integrable (fun x => V x * u x ^ 2) volume
 --> ⊢ ∫ (x : X), f x + 70 / 9 * u x ^ 2 + V x * u x ^ 2 = 0
 · exact integral_undef fun q=>v ((integrable_add_iff_integrable_right' b).1 q)
lemma ne2 (i j:Fin 7) : ∀ᵐ x:X,j < i→x i-x j≠0 := by
 by_cases h:j < i
 swap
 --> h : ¬j < i
 · simp [h]
 --> h : j < i
 let L:X→ₗ[ℝ]Space := (LinearMap.proj i:X→ₗ[ℝ]Space)-(LinearMap.proj j:X→ₗ[ℝ]Space)
 have := Measure.addHaar_submodule volume L.ker (fun q=>by
  --> q : L.ker = ⊤  ⊢ False
  have : e i 0∈L.ker := by rw [q]; /-> ⊢ e i 0 ∈ ⊤ -/ trivial
  simp [L,e,h.ne] at this)
 --> this : volume ↑L.ker = 0
 exact (measure_eq_zero_iff_ae_notMem.1 this).mono fun x a _=>a
lemma low (F:Facts) (h:Nice u) : -133.903 ≤ states.energy u := by
 rw [en h]; split_ifs with v
 swap
 --> v : ¬Integrable (fun x => V x * u x ^ 2) volume  ⊢ -133.903 ≤ 0
 · norm_num
 --> v : Integrable (fun x => V x * u x ^ 2) volume
 --> ⊢ -133.903 ≤ (T u - ∫ (x : X), U x * u x ^ 2) + 70 / 9 + ∫ (x : X), V x * u x ^ 2
 have a := lsum (one h 7 0.365 2.601 2 1.459 28.469 99 (by norm_num) (fun r=>20.24+6*g r) (by unfold g; /-> ⊢ Continuous fun r => 20.24 + 6 * max (-1.549) (min 1.549 (1.549 - 1.549 ^ 2 * r)) -/ fun_prop)
  (fun r=>by simp only [g,max_def,min_def]; split_ifs <;> linarith) (fun l r s a b c d=>by linarith [num F b c d,ga a]))
 --> a : Le u (fun x => ∑ i, (7 / ‖x i - pa‖ + 2 / ‖x i - pb‖ - (20.24 + 6 * g ‖x i - pa‖))) (∑ i, 1 / 2 * ∑ k, ∫ (x : X), (fderiv ℝ u x) (e i k) ^ 2)
 have b := (a.add (show Le u V _ from ⟨v,le_rfl⟩)).add (h.l (7*20.24))
 --> b : Le u (fun x => ∑ i, (7 / ‖x i - pa‖ + 2 / ‖x i - pb‖ - (20.24 + 6 * g ‖x i - pa‖)) + V x + 7 * 20.24) (((∑ i, 1 / 2 * ∑ k, ∫ (x : X), (fderiv ℝ u x) (e i k) ^ 2) + ∫ (x : X), V x * u x ^ 2) + 7 * 20.24)
 have c := (integral_mono_ae (coer h).1 b.1 (by
  --> ⊢ (fun x => U x * u x ^ 2) ≤ᵐ[volume] fun x => (fun x => ∑ i, (7 / ‖x i - pa‖ + 2 / ‖x i - pb‖ - (20.24 + 6 * g ‖x i - pa‖)) + V x + 7 * 20.24) x * u x ^ 2
  filter_upwards [ae_all_iff.2 fun i=>ae_all_iff.2 (ne2 i)] with x n
  --> x : X;  n : ∀ (i i_1 : Fin 7), i_1 < i → x i - x i_1 ≠ 0  ⊢ U x * u x ^ 2 ≤ (… + 7 * 20.24) * u x ^ 2
  refine mul_le_mul_of_nonneg_right ?_ (sq_nonneg _)
  --> ⊢ U x ≤ ∑ i, (7 / ‖x i - pa‖ + 2 / ‖x i - pb‖ - (20.24 + 6 * g ‖x i - pa‖)) + V x + 7 * 20.24
  have q : ∑i,∑j∈Finset.Iio i,(g ‖x i-pa‖+g ‖x j-pa‖) ≤ V x :=
   Finset.sum_le_sum fun i _=>Finset.sum_le_sum fun j m=>gp (norm_pos_iff.2 (n i j (by simpa using m))) (by simpa using norm_sub_le (x i-pa) (x j-pa))
  simp only [←Finset.filter_gt_eq_Iio,Finset.sum_filter,Fin.sum_univ_seven,Fin.reduceLT,reduceIte] at q
  simp only [U,Fin.sum_univ_seven]; linarith)).trans b.2
 --> c : ∫ (x : X), U x * u x ^ 2 ≤ ((∑ i, 1 / 2 * ∑ k, ∫ (x : X), (fderiv ℝ u x) (e i k) ^ 2) + ∫ (x : X), V x * u x ^ 2) + 7 * 20.24
 unfold T; /-> ⊢ -133.903 ≤ ((∑ i, 1 / 2 * ∑ k, ∫ (x : X), (fderiv ℝ u x) (e i k) ^ 2) - ∫ (x : X), U x * u x ^ 2) + 70 / 9 + ∫ (x : X), V x * u x ^ 2 -/ linarith
def dil (t:ℝ) (u:X→ℝ) (x:X) := √(t^21)*u (t • x)
lemma sc {t:ℝ} (h:0<t) (f:X→ℝ) : ∫x,t^21*f (t • x)=∫x,f x := by
 have : Module.finrank ℝ X=21 := by simp [Module.finrank_pi_fintype]
 rw [integral_const_mul,Measure.integral_comp_smul,this,abs_of_pos (by positivity),smul_eq_mul]; field_simp
lemma up (s:states.IsState u) {t:ℝ} (p:0<t) (l:t ≤ 1) (E:t*(states.energy u+567) ≤ 0.00001) : states.IsState (dil t u) ∧ states.energy (dil t u) ≤ 7.7778 := by
 obtain ⟨d,c,⟨a1,a2,a3,a4⟩,n⟩ := s
 --> d : ContDiff ℝ (↑⊤) u;  c : HasCompactSupport u;  n : ∫ (x : Fin 7 → Space), u x ^ 2 = 1
 --> a1 : (molecule 7 5 nuclei).Allowed u;  a2 : PureSpin 5 u;  a3 : HasAxialMomentum 0 u
 --> a4 : HasSign (fun r => !₂[r.ofLp 0, -r.ofLp 1, r.ofLp 2]) 1 u
 have h:Nice u := ⟨d,c,n⟩
 have q : √(t^21)^2=t^21 := Real.sq_sqrt (by positivity)
 have H:Nice (dil t u) := ⟨by unfold dil; fun_prop,(c.comp_smul p.ne').mul_left,by simp only [dil,mul_pow,q]; /-> ⊢ ∫ (x : X), t ^ 21 * u (t • x) ^ 2 = 1 -/ exact (sc p _).trans n⟩
 refine ⟨⟨H.d,H.c,⟨?_,?_,?_,?_⟩,H.n⟩,?_⟩
 --> ⊢ (molecule 7 5 nuclei).Allowed (dil t u)
 · intro i j a b x
   --> i j : Fin 7;  a : i ≠ j;  b : ↑i < 5 ↔ ↑j < 5;  x : Fin 7 → Space
   --> ⊢ dil t u (x ∘ ⇑(Equiv.swap i j)) = -dil t u x
   unfold dil; rw [←mul_neg,←a1 i j a b]; /-> ⊢ √(t ^ 21) * u (t • x ∘ ⇑(Equiv.swap i j)) = √(t ^ 21) * u ((t • x) ∘ ⇑(Equiv.swap i j)) -/ rfl
 --> ⊢ PureSpin 5 (dil t u)
 · intro j a x
   --> j : Fin 7;  a : 5 ≤ ↑j;  x : Fin 7 → Space
   --> ⊢ dil t u x = ∑ i with ↑i < 5, dil t u (x ∘ ⇑(Equiv.swap i j))
   unfold dil; rw [a2 j a (t • x),Finset.mul_sum]; /-> ⊢ ∑ i with ↑i < 5, √(t ^ 21) * u ((t • x) ∘ ⇑(Equiv.swap i j)) = ∑ i with ↑i < 5, √(t ^ 21) * u (t • x ∘ ⇑(Equiv.swap i j)) -/ rfl
 --> ⊢ HasAxialMomentum 0 (dil t u)
 · intro θ x
   --> θ : ℝ;  x : Fin 7 → Space
   --> ⊢ dil t u (rotateAboutZ θ ∘ x) + dil t u (rotateAboutZ (-θ) ∘ x) = 2 * Real.cos (↑0 * θ) * dil t u x
   have r (θ) : t • (rotateAboutZ θ ∘ x)=rotateAboutZ θ ∘ (t • x) := by
    ext i k; /-> i : Fin 7;  k : Fin 3  ⊢ ((t • rotateAboutZ θ ∘ x) i).ofLp k = ((rotateAboutZ θ ∘ (t • x)) i).ofLp k -/ fin_cases k <;> simp [rotateAboutZ] <;> ring
   unfold dil; rw [r,r,←mul_add,a3]; /-> ⊢ √(t ^ 21) * (2 * Real.cos (↑0 * θ) * u (t • x)) = 2 * Real.cos (↑0 * θ) * (√(t ^ 21) * u (t • x)) -/ ring
 --> ⊢ HasSign (fun r => !₂[r.ofLp 0, -r.ofLp 1, r.ofLp 2]) 1 (dil t u)
 · intro x
   --> x : Fin 7 → Space  ⊢ dil t u ((fun r => !₂[r.ofLp 0, -r.ofLp 1, r.ofLp 2]) ∘ x) = 1 * dil t u x
   unfold dil; rw [mul_left_comm,←a4 (t • x)]; congr 2
   --> ⊢ t • (fun r => !₂[r.ofLp 0, -r.ofLp 1, r.ofLp 2]) ∘ x = (fun r => !₂[r.ofLp 0, -r.ofLp 1, r.ofLp 2]) ∘ (t • x)
   ext i k; /-> i : Fin 7;  k : Fin 3  ⊢ ((t • …) i).ofLp k = ((… ∘ (t • x)) i).ofLp k -/ fin_cases k <;> simp
 --> ⊢ states.energy (dil t u) ≤ 7.7778
 rw [en H]; split_ifs with v
 swap
 --> v : ¬Integrable (fun x => V x * dil t u x ^ 2) volume  ⊢ 0 ≤ 7.7778
 · norm_num
 --> v : Integrable (fun x => V x * dil t u x ^ 2) volume
 --> ⊢ (T (dil t u) - ∫ (x : X), U x * dil t u x ^ 2) + 70 / 9 + ∫ (x : X), V x * dil t u x ^ 2 ≤ 7.7778
 have w (x) : V x*dil t u x^2=t*(t^21*(V (t • x)*u (t • x)^2)) := by
  have : V (t • x)=V x/t := by
   simp only [V,Pi.smul_apply,←smul_sub,norm_smul,Real.norm_of_nonneg p.le,Finset.sum_div,div_div,mul_comm]
  rw [this,dil,mul_pow,q]; /-> ⊢ V x * (t ^ 21 * u (t • x) ^ 2) = t * (t ^ 21 * (V x / t * u (t • x) ^ 2)) -/ field_simp
 simp only [w] at v ⊢
 --> v : Integrable (fun x => t * (t ^ 21 * (V (t • x) * u (t • x) ^ 2))) volume
 --> ⊢ … + ∫ (x : X), t * (t ^ 21 * (V (t • x) * u (t • x) ^ 2)) ≤ 7.7778
 rw [integrable_const_mul_iff p.ne'.isUnit,integrable_const_mul_iff (pow_pos p 21).ne'.isUnit] at v
 --> v : Integrable (fun x => V (t • x) * u (t • x) ^ 2) volume
 rw [en h,if_pos ((integrable_comp_smul_iff volume (fun x=>V x*u x^2) p.ne').1 v)] at E
 --> E : t * (((T u - ∫ (x : X), U x * u x ^ 2) + 70 / 9 + ∫ (x : X), V x * u x ^ 2) + 567) ≤ 1e-5
 rw [integral_const_mul,sc p (fun x=>V x*u x^2)]
 --> ⊢ (T (dil t u) - ∫ (x : X), U x * dil t u x ^ 2) + 70 / 9 + t * ∫ (x : X), V x * u x ^ 2 ≤ 7.7778
 have k (v) : ∫x,fderiv ℝ (dil t u) x v^2=t^2*∫x,fderiv ℝ u x v^2 := by
  rw [←sc p (fun x=>fderiv ℝ u x v^2),←integral_const_mul]; congr 1; ext x
  --> x : X  ⊢ (fderiv ℝ (dil t u) x) v ^ 2 = t ^ 2 * (t ^ 21 * (fderiv ℝ u (t • x)) v ^ 2)
  have D : HasFDerivAt (dil t u) _ x := ((d.differentiable (by simp) (t • x)).hasFDerivAt.comp x ((hasFDerivAt_id (𝕜:=ℝ) x).const_smul t)).const_mul √(t^21)
  --> D : HasFDerivAt (dil t u) (√(t ^ 21) • fderiv ℝ u (t • x) ∘SL (t • ContinuousLinearMap.id ℝ X)) x
  rw [D.fderiv]; simp [mul_pow,q]; /-> ⊢ t ^ 21 * (t ^ 2 * (fderiv ℝ u (t • x)) v ^ 2) = t ^ 2 * (t ^ 21 * (fderiv ℝ u (t • x)) v ^ 2) -/ ring
 have K : T (dil t u)=t^2*T u := by simp only [T,k,←Finset.mul_sum]; /-> ⊢ 1 / 2 * (t ^ 2 * ∑ i, ∑ i_1, ∫ (x : X), (fderiv ℝ u x) (e i i_1) ^ 2) = t ^ 2 * (1 / 2 * ∑ i, ∑ k, ∫ (x : X), (fderiv ℝ u x) (e i k) ^ 2) -/ ring
 have a : 0 ≤ T u := by unfold T; /-> ⊢ 0 ≤ ∑ i, 1 / 2 * ∑ k, ∫ (x : X), (fderiv ℝ u x) (e i k) ^ 2 -/ positivity
 have : 0 ≤ t*∫x,V x*u x^2 := by unfold V; /-> ⊢ 0 ≤ t * ∫ (x : X), (∑ i, ∑ j < i, 1 / ‖x i - x j‖) * u x ^ 2 -/ positivity
 have : 0 ≤ ∫x,U x*dil t u x^2 := by unfold U; /-> ⊢ 0 ≤ ∫ (x : X), (∑ i, (7 / ‖x i - pa‖ + 2 / ‖x i - pb‖)) * dil t u x ^ 2 -/ positivity
 linarith [mul_le_mul_of_nonneg_left (coer h).2 p.le,mul_le_mul_of_nonneg_left l (mul_nonneg p.le a)]
lemma fin (S:Set ℝ) (l:∀E∈S,-133.903 ≤ E) (h:∀E∈S,7.7778∈S) : -133.903 ≤ sInf S ∧ ¬7.778 ≤ sInf S := by
 rcases S.eq_empty_or_nonempty with rfl|⟨E,m⟩
 --> l : ∀ E ∈ ∅, -133.903 ≤ E;  h : ∀ E ∈ ∅, 7.7778 ∈ ∅  ⊢ -133.903 ≤ sInf ∅ ∧ ¬7.778 ≤ sInf ∅
 · norm_num
 --> E : ℝ;  m : E ∈ S
 exact ⟨le_csInf ⟨E,m⟩ l,by linarith [csInf_le ⟨_,l⟩ (h E m)]⟩
theorem main : Facts → Claim (-133.903) ∧ ¬Claim (7.778) := by
 intro F
 --> F : Facts
 apply fin
 --> ⊢ ∀ E ∈ {E | ∃ ψ, ∀ (c : Fin (3 + 1) → ℝ), ∑ a, c a ^ 2 = 1 → states.IsState (∑ a, c a • ψ a) ∧ states.energy (∑ a, c a • ψ a) ≤ E}, -133.903 ≤ E
 · rintro E ⟨u,h⟩
   --> E : ℝ;  u : Fin (3 + 1) → (Fin 7 → Space) → ℝ
   --> h : ∀ (c : Fin (3 + 1) → ℝ), ∑ a, c a ^ 2 = 1 → states.IsState (∑ a, c a • u a) ∧ states.energy (∑ a, c a • u a) ≤ E
   obtain ⟨s,l⟩ := h (fun _=>1/2) (by norm_num)
   --> s : states.IsState (∑ a, (1 / 2) • u a);  l : states.energy (∑ a, (1 / 2) • u a) ≤ E
   exact (low F ⟨s.1,s.2.1,s.2.2.2⟩).trans l
 --> ⊢ ∀ E ∈ {E | ∃ ψ, ∀ (c : Fin (3 + 1) → ℝ), ∑ a, c a ^ 2 = 1 → states.IsState (∑ a, c a • ψ a) ∧ states.energy (∑ a, c a • ψ a) ≤ E}, 7.7778 ∈ {E | ∃ ψ, ∀ (c : Fin (3 + 1) → ℝ), ∑ a, c a ^ 2 = 1 → states.IsState (∑ a, c a • ψ a) ∧ states.energy (∑ a, c a • ψ a) ≤ E}
 · rintro E ⟨u,h⟩
   --> E : ℝ;  u : Fin (3 + 1) → (Fin 7 → Space) → ℝ
   --> h : ∀ (c : Fin (3 + 1) → ℝ), ∑ a, c a ^ 2 = 1 → states.IsState (∑ a, c a • u a) ∧ states.energy (∑ a, c a • u a) ≤ E
   obtain ⟨t,p,l⟩ := exists_pos_mul_lt (show (0:ℝ)<0.00001 by norm_num) (|E|+567)
   --> t : ℝ;  p : 0 < t;  l : (|E| + 567) * t < 1e-5
   refine ⟨fun a=>dil t (u a),fun c n=>?_⟩
   --> c : Fin (3 + 1) → ℝ;  n : ∑ a, c a ^ 2 = 1
   --> ⊢ states.IsState (∑ a, c a • (fun a => dil t (u a)) a) ∧ states.energy (∑ a, c a • (fun a => dil t (u a)) a) ≤ 7.7778
   obtain ⟨s,b⟩ := h c n
   --> s : states.IsState (∑ a, c a • u a);  b : states.energy (∑ a, c a • u a) ≤ E
   have : ∑a,c a • dil t (u a)=dil t (∑a,c a • u a) := by
    ext x; /-> x : X  ⊢ (∑ a, c a • dil t (u a)) x = dil t (∑ a, c a • u a) x -/ simp [dil,Finset.mul_sum,mul_left_comm]
   rw [this]
   --> ⊢ states.IsState (dil t (∑ a, c a • u a)) ∧ states.energy (dil t (∑ a, c a • u a)) ≤ 7.7778
   exact up s p (by nlinarith [abs_nonneg E]) (by nlinarith [le_abs_self E])
```
